# Be₂Li₃H₂: electron repulsion: bounds proved in Lean

## Problem

I want rigorous lower and upper bounds on the electrons' repulsion energy in the ground state of the cluster Be₂Li₃H₂. That is the mean of 1/rᵢⱼ summed over the pairs of electrons, in hartree. The Hamiltonian is the nonrelativistic Coulomb one, with fixed point nuclei, whose positions the Lean file below gives in bohr. If the lowest level is degenerate, I want the least value over its real wave functions.

## Result

The exact value is between 4.667 and 78.354001. The bounds differ by 94% of the upper one.

## The claim in Lean 4

```lean
import Mathlib

open MeasureTheory

abbrev Space := EuclideanSpace ℝ (Fin 3)

/-- `N` quantum particles: their masses, their potential energy, and a condition on their wave function. -/
structure Particles (N : ℕ) where
  mass : Fin N → ℝ
  potential : (Fin N → Space) → ℝ
  Allowed : ((Fin N → Space) → ℝ) → Prop

def Particles.IsState {N : ℕ} (S : Particles N) (ψ : (Fin N → Space) → ℝ) : Prop :=
  ContDiff ℝ (⊤ : ℕ∞) ψ ∧ HasCompactSupport ψ ∧ S.Allowed ψ ∧ ∫ x, ψ x ^ 2 = 1

noncomputable def kinetic {N : ℕ} (mass : Fin N → ℝ) (ψ : (Fin N → Space) → ℝ)
    (x : Fin N → Space) : ℝ :=
  ∑ i, ∑ k, fderiv ℝ ψ x (Pi.single i (EuclideanSpace.single k 1)) ^ 2 / (2 * mass i)

noncomputable def Particles.energy {N : ℕ} (S : Particles N) (ψ : (Fin N → Space) → ℝ) : ℝ :=
  ∫ x, (kinetic S.mass ψ x + S.potential x * ψ x ^ 2)

noncomputable def Particles.groundEnergy {N : ℕ} (S : Particles N) : ℝ :=
  sInf (S.energy '' {ψ | S.IsState ψ})

/-- The Pauli principle for electrons, of which the first `up` have spin up and the rest spin down. -/
def Pauli {N : ℕ} (up : ℕ) (ψ : (Fin N → Space) → ℝ) : Prop :=
  ∀ i j : Fin N, i ≠ j → (i.val < up ↔ j.val < up) → ∀ x, ψ (x ∘ Equiv.swap i j) = -ψ x

/-- The Coulomb energy of electrons at `x`, among nuclei given as (charge, position). -/
noncomputable def coulomb {N : ℕ} (nuclei : List (ℝ × Space)) (x : Fin N → Space) : ℝ :=
  ∑ i, ((∑ j ∈ Finset.Iio i, 1 / ‖x i - x j‖) - (nuclei.map fun n => n.1 / ‖x i - n.2‖).sum)

/-- The Coulomb repulsion of the nuclei, with each pair counted once. -/
noncomputable def nuclearRepulsion : List (ℝ × Space) → ℝ
  | [] => 0
  | n :: rest => (rest.map fun m => n.1 * m.1 / ‖n.2 - m.2‖).sum + nuclearRepulsion rest

/-- `N` electrons, `up` of them with spin up, among fixed nuclei. -/
noncomputable def molecule (N up : ℕ) (nuclei : List (ℝ × Space)) : Particles N where
  mass _ := 1
  potential x := coulomb nuclei x + nuclearRepulsion nuclei
  Allowed := Pauli up

/-- The same particles, with a further condition on their wave function. -/
def Particles.restrict {N : ℕ} (S : Particles N) (P : ((Fin N → Space) → ℝ) → Prop) : Particles N :=
  { S with Allowed := fun ψ => S.Allowed ψ ∧ P ψ }

/-- The same particles, with `V` added to their potential energy. -/
def Particles.perturb {N : ℕ} (S : Particles N) (V : (Fin N → Space) → ℝ) : Particles N :=
  { S with potential := fun x => S.potential x + V x }

/-- The energy levels, by the min-max principle. They are counted from 0, with multiplicity. -/
noncomputable def Particles.level {N : ℕ} (S : Particles N) (k : ℕ) : ℝ :=
  sInf {E | ∃ ψ : Fin (k + 1) → (Fin N → Space) → ℝ, ∀ c : Fin (k + 1) → ℝ, ∑ a, c a ^ 2 = 1 →
    S.IsState (∑ a, c a • ψ a) ∧ S.energy (∑ a, c a • ψ a) ≤ E}

noncomputable def mean {N : ℕ} (f ψ : (Fin N → Space) → ℝ) : ℝ :=
  ∫ x, f x * ψ x ^ 2

/-- The value of `A` in the ground state, or its least value if there are several: the lower limit of
`A ψ` as the energy of `ψ` tends to the lowest. -/
noncomputable def Particles.groundValue {N : ℕ} (S : Particles N) (A : ((Fin N → Space) → ℝ) → ℝ) : ℝ :=
  sSup {a | ∃ ε > 0, ∀ ψ, S.IsState ψ → S.energy ψ ≤ S.groundEnergy + ε → a ≤ A ψ}

/-- The sum of `g` of the distance over the pairs of electrons, with each pair counted once. -/
noncomputable def pairSum {N : ℕ} (g : ℝ → ℝ) (x : Fin N → Space) : ℝ :=
  ∑ i, ∑ j ∈ Finset.Iio i, g ‖x i - x j‖

noncomputable def nuclei : List (ℝ × Space) :=
  [(4, !₂[-1.761, -1.282, -1.934]), (4, !₂[-1.761, -1.282, 1.934]), (3, !₂[2.909, 0.175, 2.345]),
   (3, !₂[-2.876, 2.616, 0]), (3, !₂[2.909, 0.175, -2.345]), (1, !₂[0.135, 1.107, 0]),
   (1, !₂[5.128, 0.256, 0])]

noncomputable def quantity : ℝ :=
  (molecule 19 10 nuclei).groundValue (mean (pairSum fun r => 1 / r))

def Claim (bound : ℝ) : Prop :=
  bound ≤ quantity
```

## Numerical facts

These assertions were checked in ball arithmetic. The proof assumes them, as the proposition `Facts` about exact real numbers, with their definitions in the namespace `Numerics`. A body of `...` stands for an array in the certificate.

```python
# Left out here: 62 repetitive lines, which define qm_gauss_derivative, qm_gauss_coefficient, qm_boys_down, qm_hermite_coulomb, qm_expansion, qm_product, qm_overlap, qm_slopes, qm_triple.

def bas(i:Nat,k:Nat)->Real: ...
def co(s:Nat,i:Nat,k:Nat)->Real: ...
def ZZ(a:Nat)->Real:
    return real(4) if a==0 else real(4) if a==1 else real(3) if a==2 else real(3) if a==3 else real(3) if a==4 else real(1) if a==5 else real(1)
def XX(a:Nat,k:Nat)->Real:
    return (real(-1.761) if k==0 else real(-1.282) if k==1 else real(-1.934)) if a==0 else (real(-1.761) if k==0 else real(-1.282) if k==1 else real(1.934)) if a==1 else (real(2.909) if k==0 else real(0.175) if k==1 else real(2.345)) if a==2 else (real(-2.876) if k==0 else real(2.616) if k==1 else real(0)) if a==3 else (real(2.909) if k==0 else real(0.175) if k==1 else real(-2.345)) if a==4 else (real(0.135) if k==0 else real(1.107) if k==1 else real(0)) if a==5 else (real(5.128) if k==0 else real(0.256) if k==1 else real(0))
def ov(p:Nat,q:Nat,k:Nat)->Real:
    return qm_overlap(bas(p,0),bas(p,k+1),0,bas(q,0),bas(q,k+1),0)
@table(53,53)
def SS(p:Nat,q:Nat)->Real:
    return prod(ov(p,q,k) for k in range(3))
def ab(p:Nat,q:Nat)->Real:
    return bas(p,0)+bas(q,0)
@table(53,53,3)
def pc(p:Nat,q:Nat,k:Nat)->Real:
    return (bas(p,0)*bas(p,k+1)+bas(q,0)*bas(q,k+1))/ab(p,q)
@table(53,53,3)
def pe(p:Nat,q:Nat,k:Nat)->Real:
    return qm_product(bas(p,0),bas(p,k+1),0,bas(q,0),bas(q,k+1),0,0)
def hs(p:Nat,q:Nat,x:Real)->Real:
    return pe(p,q,0)*(pe(p,q,1)*(pe(p,q,2)*x))
def HH(p:Nat,q:Nat)->Real:
    return sum(prod(qm_slopes(bas(p,0),bas(p,j+1),0,bas(q,0),bas(q,j+1),0) if j==k else ov(p,q,j) for j in range(3))/2 for k in range(3)) + -sum(ZZ(a)*(2*pi/ab(p,q)*hs(p,q,qm_hermite_coulomb(ab(p,q),0,0,0,pc(p,q,0)-XX(a,0),pc(p,q,1)-XX(a,1),pc(p,q,2)-XX(a,2)))) for a in range(7))
def GG(p:Nat,q:Nat,r:Nat,s:Nat)->Real:
    return 2*pi**2*sqrt(pi/(ab(p,q)+ab(r,s)))/(ab(p,q)*ab(r,s))*hs(p,q,hs(r,s,qm_hermite_coulomb(ab(p,q)*ab(r,s)/(ab(p,q)+ab(r,s)),0,0,0,pc(p,q,0)-pc(r,s,0),pc(p,q,1)-pc(r,s,1),pc(p,q,2)-pc(r,s,2))))
@table(2,10,10)
def WW(s:Nat,i:Nat,j:Nat)->Real:
    return sum(co(s,j,p)*sum(SS(p,q)*co(s,i,q) for q in range(53)) for p in range(53))-sum(WW(s,k,j)*WW(s,k,i)/WW(s,k,k) for k in range(i))
@table(2,10,53)
def UU(s:Nat,i:Nat,p:Nat)->Real:
    return (co(s,i,p)-sum(WW(s,k,i)/sqrt(WW(s,k,k))*UU(s,k,p) for k in range(i)))/sqrt(WW(s,i,i))
@table(2,53,53)
def PP(s:Nat,p:Nat,q:Nat)->Real:
    return sum(UU(s,i,p)*UU(s,i,q) for i in range(10-s))
ehf=sum((PP(0,p,q)+PP(1,p,q))*HH(p,q) for p in range(53) for q in range(53))+sum(((PP(0,p,q)+PP(1,p,q))*(PP(0,r,s)+PP(1,r,s))-PP(0,p,s)*PP(0,q,r)-PP(1,p,s)*PP(1,q,r))*GG(p,q,r,s) for p in range(53) for q in range(53) for r in range(53) for s in range(53))/2
assert all(0<bas(p,0) for p in range(53)) and all(0<WW(s,i,i) for s in range(2) for i in range(10))

def par(s:Nat,k:Nat,a:Nat)->Real: ...
def gl(s:Nat,k:Nat)->Real: ...
def ga(a:Real,r:Real)->Real:
    return exp(-a*r**2)**2
def cc(z:Real,m:Real,a:Real)->Real:
    return z**2*(1/2-3/8*m)+3*a
def zz(s:Nat,a:Nat)->Real:
    return ZZ(a)/par(s,1,a)
@table(2,7)
def ct(s:Nat,a:Nat)->Real:
    return cc(zz(s,a),par(s,2,a),par(s,0,a))
@table(2,7)
def mu(s:Nat,a:Nat)->Real:
    return 1/sqrt(gl(s,0)+par(s,4,a))
def ub(s:Nat,a:Nat,l:Real,h:Real)->Real:
    g=ga(par(s,0,a),h)
    return par(s,1,a)*(ga(par(s,0,a),l)*ct(s,a)-g*(2*par(s,0,a)**2*l**2))+ZZ(a)*(2*par(s,0,a)*h if l<0.1 else (1-g)/l)-(0 if gl(s,1)==0 else gl(s,1)*(par(s,3,a)*(erf(mu(s,a)*h)/h)))
def ds(a:Nat,x:Real,y:Real,z:Real)->Real:
    return sqrt((x-XX(a,0))**2+(y-XX(a,1))**2+(z-XX(a,2))**2)
def leaf(s:Nat,x:Real,y:Real,z:Real,h:Real)->Nat:
    @table(7)
    def d(a:Nat)->Real:
        return ds(a,x,y,z)
    return 0 if sum(ub(s,a,max(d(a)-1.733*h,0),d(a)+1.733*h) for a in range(7))<=gl(s,2) and sum(par(s,1,a)*ga(par(s,0,a),max(d(a)-1.733*h,0)) for a in range(7))<=1 else 1
def tree(s:Nat,n:Nat,x:Real,y:Real,z:Real,h:Real)->Nat:
    return 1 if n==0 else 0 if leaf(s,x,y,z,h)==0 else sum(tree(s,n-1,x+(real(i%2)-1/2)*h,y+(real(i//2%2)-1/2)*h,z+(real(i//4)-1/2)*h,h/2) for i in range(8))
def nb(z:Real,a:Real,t:Real)->Real:
    return exp(2*a*t**2)*(pi/(z+2*a*t)**3)
def wt(s:Nat,a:Nat)->Real:
    return par(s,1,a)*par(s,2,a)*(3*zz(s,a)**5/(8*pi))
def sb(m:Real,r:Real)->Real:
    return 2*m/sqrt(pi)*boys(0,m**2*r)
def ons(s:Nat)->Real:
    return 19*(1/sqrt(2*pi*gl(s,0)))+sum(par(s,3,a)*sb(1/sqrt(par(s,4,a)+par(s,4,b)),sum((XX(a,k)-XX(b,k))**2 for k in range(3)))*par(s,3,b) for a in range(7) for b in range(7))/2
def low(s:Nat)->Real:
    return -19*gl(s,2)-2*sum(wt(s,a)*nb(zz(s,a),par(s,0,a),1.4/zz(s,a)) for a in range(7))-gl(s,1)*ons(s)
assert all(0<par(s,0,a) and 0<par(s,1,a) and 0<=par(s,2,a) and par(s,2,a)<=1 and 0<=par(s,3,a) and 0<par(s,4,a) and 0<ZZ(a) and 0<zz(s,a) and 0<=ct(s,a) and 0<=gl(s,1) and 0<gl(s,0) and ds(a,0,0,0)<=10 for s in range(2) for a in range(7))
assert all(tree(s,30,0,0,0,1024)==0 and sum(par(s,1,a)*(ga(par(s,0,a),1000)*ct(s,a)-0)+ZZ(a)*((1-real(0))/1000)-0 for a in range(7))<=gl(s,2) and sum(par(s,1,a)*ga(par(s,0,a),1000) for a in range(7))<=1 for s in range(2))

assert ehf < -83.42560 and 1<gl(0,1) and gl(1,1)<1 and -83.42560+(gl(0,1)-1)*4.667<=low(0) and -83.42560-(1-gl(1,1))*78.354<=low(1)
```

The certificate's arrays, by value or by size: bas: 53 × 4; co: 2 × 53 × 53; par: 2 × 5 × 7; gl = [[4.742928051061669, 4.306530456565871, 0.2], [0.7353183951430817, 0.0, 6.737424662559375]].

## Proof

Comments that start with `-->` or `/->` are Lean's own output: what is new in the first goal and its hypotheses before the next tactic, apart from very long entries. In them, … is a subterm that hasn't changed since that goal or hypothesis was last shown.

```lean
-- Left out here: 1390 repetitive declarations (Config, unit, unitOf, …, RR).
section
section
open QM Numerics Finset
noncomputable def bb (p:ℕ) := gto (bas p 0) (.toLp 2 fun k => bas p (k.val+1)) 0
lemma nuc (y:Space) : (nuclei.map fun n => n.1/‖y-n.2‖).sum = ∑ a∈range 7, ZZ a*(1/‖y-RR a‖) := by
  rw [show nuclei=nucleiOf 7 ZZ XX from rfl,sum_nucleiOf]
  --> ⊢ ∑ a ∈ range 7, (ZZ a, !₂[XX a 0, XX a 1, XX a 2]).1 / ‖y - (ZZ a, !₂[XX a 0, XX a 1, XX a 2]).2‖ = …
  simp only [mul_one_div,RR]
lemma trialE (h:T.Facts) {U:ℝ} (hU:ehf<U) : (molecule 19 10 nuclei).groundEnergy<nuclearRepulsion nuclei+U := by
  obtain ⟨⟨h,w⟩,-⟩ := h
  --> h : ∀ p < 53, 0 < bas p 0;  w : ∀ s < 2, ∀ i < 10, 0 < WW s i i
  have t : ∀ p<53, Trial (bb p) := fun p hp => by
    --> p : ℕ;  hp : p < 53  ⊢ Trial (bb p)
    have := h p hp
    --> this : 0 < bas p 0
    unfold bb; /-> ⊢ Trial (gto (bas p 0) (WithLp.toLp 2 fun k => bas p (↑k + 1)) 0) -/ fun_prop (disch:=assumption)
  have P {p q} (a:p<53) (b:q<53) := add_pos (h p a) (h q b)
  --> P : ∀ {p q : ℕ}, p < 53 → q < 53 → 0 < bas p 0 + bas q 0
  have o (s n) (a:s<2) (b:n≤10) : Orbitals n (combine 53 bb (UU s)) :=
    orbitals_of_gramSchmidt t SS (co s) (WW s) (fun p a q b => by
      --> s n : ℕ;  a✝ : s < 2;  b✝ : n ≤ 10;  p : ℕ;  a : p < 53;  q : ℕ;  b : q < 53
      --> ⊢ ∫ (y : Space), bb p y * bb q y = SS p q
      unfold bb SS; rw [gto_overlap (P a b),prod_range]; /-> ⊢ ∏ k, qm_overlap (bas p 0) ((WithLp.toLp 2 fun k => bas p (↑k + 1)).ofLp k) (0 k) (bas q 0) ((WithLp.toLp 2 fun k => bas q (↑k + 1)).ofLp k) (0 k) = ∏ i, ov p q ↑i -/ rfl)
      (fun j _ i _ => by rw [WW]; try simp only [Finset.sum_range]) (fun i p => by rw [UU]; try simp only [Finset.sum_range]) (fun i c => w s a i (by omega))
  have A := o 0 10 (by omega) le_rfl
  --> A : Orbitals 10 (combine 53 bb (UU 0))
  have B := o 1 9 (by omega) (by omega)
  --> B : Orbitals 9 (combine 53 bb (UU 1))
  have e := (elements_molecule 19 10 nuclei).density t (P:=PP 0) (Q:=PP 1) A B rfl (fun _ _=>rfl) (fun _ _=>rfl)
  have n := (elements_overlap (N:=19)).single A B rfl
  simp only [Pi.zero_apply,sub_self,sum_const_zero,add_zero,zero_div,←sq] at n
  --> n : ∫ (x : Config 19), occupy 19 10 (combine 53 bb (UU 0)) (combine 53 bb (UU 1)) x ^ 2 = 1
  apply (regular_molecule 19 10 nuclei).groundEnergy_lt (φ:=occupy 19 10 (combine 53 bb (UU 0)) (combine 53 bb (UU 1)))
  --> ⊢ Admits (molecule 19 10 nuclei).Allowed (occupy 19 10 (combine 53 bb (UU 0)) (combine 53 bb (UU 1)))
  · refine Smoothable.admits (P:=Pauli 10) (by apply smoothable_pauli) (trial_slater fun i => ?_) (pauli_slater _)
    --> i : Fin 19  ⊢ Trial (if ↑i < 10 then combine 53 bb (UU 0) ↑i else combine 53 bb (UU 1) (↑i - 10))
    split_ifs with c
    --> c : ↑i < 10  ⊢ Trial (combine 53 bb (UU 0) ↑i)
    exacts [A.trial _ c,B.trial _ (by omega)]
  --> ⊢ (molecule 19 10 nuclei).energy (occupy 19 10 (combine 53 bb (UU 0)) (combine 53 bb (UU 1))) < (nuclearRepulsion nuclei + U) * ∫ (x : Config 19), occupy 19 10 (combine 53 bb (UU 0)) (combine 53 bb (UU 1)) x ^ 2
  rw [n,mul_one,←form_self,e,add_assoc,add_lt_add_iff_left]
  --> ⊢ ∑ p ∈ range 53, ∑ q ∈ range 53, (PP 0 p q + PP 1 p q) * form₁ (fun y => -(List.map (fun n => n.1 / ‖y - n.2‖) nuclei).sum) (bb p) (bb q) + (∑ p ∈ range 53, ∑ q ∈ range 53, ∑ r ∈ range 53, ∑ s ∈ range 53, ((PP 0 p q + PP 1 p q) * (PP 0 r s + PP 1 r s) - PP 0 p s * PP 0 q r - PP 1 p s * PP 1 q r) * ∫ (y : Space) (z : Space), (bb p * bb q) y * (bb r * bb s) z / ‖y - z‖) / 2 < U
  refine lt_of_eq_of_lt ?_ hU
  --> ⊢ ∑ p ∈ range 53, ∑ q ∈ range 53, (PP 0 p q + PP 1 p q) * form₁ (fun y => -(List.map (fun n => n.1 / ‖y - n.2‖) nuclei).sum) (bb p) (bb q) + (∑ p ∈ range 53, ∑ q ∈ range 53, ∑ r ∈ range 53, ∑ s ∈ range 53, ((PP 0 p q + PP 1 p q) * (PP 0 r s + PP 1 r s) - PP 0 p s * PP 0 q r - PP 1 p s * PP 1 q r) * ∫ (y : Space) (z : Space), (bb p * bb q) y * (bb r * bb s) z / ‖y - z‖) / 2 = ehf
  unfold ehf
  --> ⊢ … = ∑ p ∈ range 53, ∑ q ∈ range 53, (PP 0 p q + PP 1 p q) * HH p q + (∑ p ∈ range 53, ∑ q ∈ range 53, ∑ r ∈ range 53, ∑ s ∈ range 53, ((PP 0 p q + PP 1 p q) * (PP 0 r s + PP 1 r s) - PP 0 p s * PP 0 q r - PP 1 p s * PP 1 q r) * GG p q r s) / 2
  refine congrArg₂ (fun a b:ℝ=>a+b/2) ?_ ?_
  --> ⊢ ∑ p ∈ range 53, ∑ q ∈ range 53, (PP 0 p q + PP 1 p q) * form₁ (fun y => -(List.map (fun n => n.1 / ‖y - n.2‖) nuclei).sum) (bb p) (bb q) = ∑ p ∈ range 53, ∑ q ∈ range 53, (PP 0 p q + PP 1 p q) * HH p q
  · refine sum_congr rfl fun p a=>sum_congr rfl fun q b=>congrArg _ ?_
    --> p : ℕ;  a : p ∈ range 53;  q : ℕ;  b : q ∈ range 53
    --> ⊢ form₁ (fun y => -(List.map (fun n => n.1 / ‖y - n.2‖) nuclei).sum) (bb p) (bb q) = HH p q
    rw [mem_range] at a b
    --> a : p < 53;  b : q < 53
    have tp := t p a
    --> tp : Trial (bb p)
    have tq := t q b
    --> tq : Trial (bb q)
    simp only [nuc]
    --> ⊢ form₁ (fun y => -∑ a ∈ range 7, ZZ a * (1 / ‖y - RR a‖)) (bb p) (bb q) = HH p q
    rw [form₁_eq (by fun_prop) tp tq]
    --> ⊢ ∑ k, (∫ (x : Space), pd (unit k) (bb p) x * pd (unit k) (bb q) x) / 2 + ∫ (x : Space), (-∑ a ∈ range 7, ZZ a * (1 / ‖x - RR a‖)) * (bb p x * bb q x) = HH p q
    simp (disch:=fun_prop) only [neg_mul,sum_mul,integral_neg,mul_assoc,integral_finsetSum,integral_const_mul]
    --> ⊢ … + -∑ x ∈ range 7, ZZ x * ∫ (a : Space), 1 / ‖a - RR x‖ * (bb p a * bb q a) = HH p q
    simp only [bb,gto_slopes (P a b),gto_coulomb (P a b),hermiteSum,Pi.zero_apply,zero_add,sum_range_one,hermiteCoulomb_eq,HH,sum_range (n:=3),prod_range,Fin.val_inj]
    rfl
  --> ⊢ ∑ p ∈ range 53, … = ∑ p ∈ range 53, …
  · refine sum_congr rfl fun p a=>sum_congr rfl fun q b=>sum_congr rfl fun r c=>sum_congr rfl fun s d=>congrArg _ ?_
    --> p : ℕ;  a : p ∈ range 53;  q : ℕ;  b : q ∈ range 53;  r : ℕ;  c : r ∈ range 53;  s : ℕ
    --> d : s ∈ range 53
    --> ⊢ ∫ (y : Space) (z : Space), (bb p * bb q) y * (bb r * bb s) z / ‖y - z‖ = GG p q r s
    rw [mem_range] at a b c d
    --> a : p < 53;  b : q < 53;  c : r < 53;  d : s < 53
    simp only [bb,Pi.mul_apply,gto_repulsion (P a b) (P c d),hermiteSum,Pi.zero_apply,zero_add,sum_range_one,hermiteCoulomb_eq,Matrix.cons_val,pow_zero,one_mul]
    rfl

end
end

-- Module W
def W.Facts : Prop :=
  (∀ «s» : ℕ, «s» < (2 : ℕ) → (∀ «a» : ℕ, «a» < (7 : ℕ) → (((0 : ℝ) < (Numerics.«par» «s» (0 : ℕ) «a»)) ∧ (((0 : ℝ) < (Numerics.«par» «s» (1 : ℕ) «a»)) ∧ (((0 : ℝ) ≤ (Numerics.«par» «s» (2 : ℕ) «a»)) ∧ (((Numerics.«par» «s» (2 : ℕ) «a») ≤ (1 : ℝ)) ∧ (((0 : ℝ) ≤ (Numerics.«par» … (the rest restates the numerics in Lean)
section
section
open QM Numerics Finset
set_option maxHeartbeats 2000000
noncomputable def orb (z a:ℝ) (R x:Space) := Real.exp (-z*‖x-R‖)*Real.exp (-a*‖x-R‖^2)
lemma orbR {z a:ℝ} (R) (hz:0<z) (ha:0<a) : Rapid (orb z a R) := by
  unfold orb; /-> ⊢ Rapid fun x => Real.exp (-z * ‖x - R‖) * Real.exp (-a * ‖x - R‖ ^ 2) -/ fun_prop (disch:=positivity)
lemma orbN {z a t:ℝ} (R) (hz:0<z) (ha:0<a) (ht:0<t) : ∫ x,orb z a R x^2 ≤ nb z a t := by
  unfold nb
  --> ⊢ ∫ (x : Space), orb z a R x ^ 2 ≤ Real.exp (2 * a * t ^ 2) * (Real.pi / (z + 2 * a * t) ^ 3)
  have k : 0<z+2*a*t := by positivity
  generalize e : z+2*a*t=y at *
  --> y : ℝ;  e : z + 2 * a * t = y;  k : 0 < y
  --> ⊢ ∫ (x : Space), orb z a R x ^ 2 ≤ Real.exp (2 * a * t ^ 2) * (Real.pi / y ^ 3)
  have m : (0,0,0)∈hydrogenShells 1 := by simp [hydrogenShells]
  have n := hydrogenState_orthonormal k m m
  --> n : ∫ (x : Space), hydrogenState y (0, 0, 0) x * hydrogenState y (0, 0, 0) x = if (0, 0, 0) = (0, 0, 0) then 1 else 0
  simp only [hydrogenState_zero k,←sq,mul_pow,integral_const_mul,if_true] at n
  --> n : √(y ^ 3 / Real.pi) ^ 2 * ∫ (a : Space), Real.exp (-y * ‖a‖) ^ 2 = 1
  rw [Real.sq_sqrt (by positivity)] at n
  --> n : y ^ 3 / Real.pi * ∫ (a : Space), Real.exp (-y * ‖a‖) ^ 2 = 1
  have n := eq_inv_of_mul_eq_one_right n
  --> n : ∫ (a : Space), Real.exp (-y * ‖a‖) ^ 2 = (y ^ 3 / Real.pi)⁻¹
  rw [inv_div,←integral_sub_right_eq_self _ R] at n
  --> n : ∫ (x : Space), Real.exp (-y * ‖x - R‖) ^ 2 ∂volume = Real.pi / y ^ 3
  rw [←n,←integral_const_mul]
  --> ⊢ ∫ (x : Space), orb z a R x ^ 2 ≤ ∫ (a_1 : Space), Real.exp (2 * a * t ^ 2) * Real.exp (-y * ‖a_1 - R‖) ^ 2 ∂volume
  have := orbR R hz ha
  --> this : Rapid (orb z a R)
  refine integral_mono (by fun_prop) (by fun_prop (disch:=positivity)) fun x=>?_
  --> x : Space  ⊢ orb z a R x ^ 2 ≤ Real.exp (2 * a * t ^ 2) * Real.exp (-y * ‖x - R‖) ^ 2
  simp only [orb,sq,←Real.exp_add,Real.exp_le_exp,←e]
  --> ⊢ -z * ‖x - R‖ + -a * (‖x - R‖ * ‖x - R‖) + (-z * ‖x - R‖ + -a * (‖x - R‖ * ‖x - R‖)) ≤ 2 * a * (t * t) + (-(z + 2 * a * t) * ‖x - R‖ + -(z + 2 * a * t) * ‖x - R‖)
  nlinarith [mul_nonneg ha.le (sq_nonneg (‖x-R‖-t))]
lemma gaR {a:ℝ} (R:Space) (ha:0<a) : Rapid fun x=>ga a ‖x-R‖ := by
  unfold ga; /-> ⊢ Rapid fun x => Real.exp (-a * ‖x - R‖ ^ 2) ^ 2 -/ fun_prop (disch:=positivity)
lemma loc {z a m:ℝ} (R:Space) (hz:0<z) (ha:0<a) (m0:0≤ m) (m1:m≤1) {u} (hu:Test u) :
 0≤(∫ x, ga a ‖x-R‖*(gradSq u x/2+(cc z m a-2*a^2*‖x-R‖^2-z*(1/‖x-R‖))*u x^2))+m*(3*z^5/(8*Real.pi))*(∫ x,orb z a R x*u x)^2 := by
  obtain ⟨f,e⟩ : ∃f:Space→ℝ,f=fun x=>Real.exp (-a*‖x-R‖^2) := ⟨_,rfl⟩
  have n : ContDiff ℝ (⊤:ℕ∞) fun x:Space=>‖x-R‖^2 := (contDiff_id.sub contDiff_const).norm_sq ℝ
  have s : ContDiff ℝ (⊤:ℕ∞) f := e ▸ (contDiff_const.mul n).exp
  have t : Trial f := by rw [e]; /-> ⊢ Trial fun x => Real.exp (-a * ‖x - R‖ ^ 2) -/ fun_prop (disch:=positivity)
  have d (k) : pd (unit k) f=fun x=>(-2*a*(x k-R k))*f x := by
    ext x
    --> x : Space  ⊢ pd (unit k) f x = -2 * a * (x.ofLp k - R.ofLp k) * f x
    rw [e,pd_comp (p:=fun t=>Real.exp (-a*t)) (f:=fun x=>‖x-R‖^2) ((hasDerivAt_id' _).const_mul (-a)).exp (n.differentiable (by simp) x),pd_norm_sq]; /-> ⊢ Real.exp (-a * ‖x - R‖ ^ 2) * (-a * 1) * (2 * (x.ofLp k - R.ofLp k)) = -2 * a * (x.ofLp k - R.ofLp k) * (fun x => Real.exp (-a * ‖x - R‖ ^ 2)) x -/ ring
  have sd := s.differentiable (by simp)
  --> sd : Differentiable ℝ f
  have dd (k x) : pd (unit k) (pd (unit k) f) x=(4*a^2*(x k-R k)^2-2*a)*f x := by
    rw [d]
    --> ⊢ pd (unit k) (fun x => -2 * a * (x.ofLp k - R.ofLp k) * f x) x = …
    simp (disch:=fun_prop) only [pd_mul,pd_const,pd_sub,pd_coord]
    --> ⊢ ((0 * a + -2 * 0) * (x.ofLp k - R.ofLp k) + -2 * a * ((if True then 1 else 0) - 0)) * f x + -2 * a * (x.ofLp k - R.ofLp k) * pd (unit k) f x = …
    simp [d]; /-> ⊢ -(2 * a * f x) + 2 * a * (x.ofLp k - R.ofLp k) * (2 * a * (x.ofLp k - R.ofLp k) * f x) = … -/ ring
  have v := hu.smooth_mul s
  --> v : Test fun x => f x * u x
  have A := hydrogen_gap hz R v
  --> A : (-z ^ 2 / 8 * ∫ (x : Space), (f x * u x) ^ 2) - 3 * z ^ 5 / (8 * Real.pi) * (∫ (x : Space), Real.exp (-z * ‖x - R‖) * (f x * u x)) ^ 2 ≤ form₁ (fun x => -z / ‖x - R‖) (fun x => f x * u x) fun x => f x * u x
  have B := coulomb_le v R z
  --> B : 2 * z * ∫ (x : Space), 1 / ‖x - R‖ * (f x * u x) ^ 2 ≤ (∫ (x : Space), gradSq (fun x => f x * u x) x) + z ^ 2 * ∫ (x : Space), (f x * u x) ^ 2
  have I (k) := integral_pd_mul_sq s hu (unit k)
  --> I : ∀ (k : Fin 3), ∫ (x : Space), pd (unit k) (fun y => f y * u y) x ^ 2 = (∫ (x : Space), f x ^ 2 * pd (unit k) u x ^ 2) - ∫ (x : Space), f x * pd (unit k) (pd (unit k) f) x * u x ^ 2
  simp only [dd] at I
  --> I : ∀ (k : Fin 3), … = … - ∫ (x : Space), f x * ((4 * a ^ 2 * (x.ofLp k - R.ofLp k) ^ 2 - 2 * a) * f x) * u x ^ 2
  rw [form₁_eq (by fun_prop) v.trial v.trial] at A
  --> A : … ≤ ∑ k, (∫ (x : Space), pd (unit k) (fun x => f x * u x) x * pd (unit k) (fun x => f x * u x) x) / 2 + ∫ (x : Space), -z / ‖x - R‖ * (f x * u x * (f x * u x))
  simp only [←sq,div_eq_mul_one_div (-z),mul_assoc (-z),integral_const_mul,I] at A
  --> A : … ≤ ∑ x, ((∫ (x_1 : Space), f x_1 ^ 2 * pd (unit x) u x_1 ^ 2) - ∫ (x_1 : Space), f x_1 * ((4 * a ^ 2 * (x_1.ofLp x - R.ofLp x) ^ 2 - 2 * a) * f x_1) * u x_1 ^ 2) / 2 + -z * ∫ (a : Space), 1 / ‖a - R‖ * (f a * u a) ^ 2
  unfold gradSq at B
  --> B : … ≤ (∫ (x : Space), ∑ k, pd (unit k) (fun x => f x * u x) x ^ 2) + …
  rw [integral_finsetSum _ (by intro k _; generalize (fun x=>f x*u x)=w at v; fun_prop)] at B
  --> B : … ≤ (∑ i, ∫ (a : Space), pd (unit i) (fun x => f x * u x) a ^ 2) + …
  simp only [I] at B
  --> B : … ≤ ∑ x, ((∫ (x_1 : Space), f x_1 ^ 2 * pd (unit x) u x_1 ^ 2) - ∫ (x_1 : Space), f x_1 * ((4 * a ^ 2 * (x_1.ofLp x - R.ofLp x) ^ 2 - 2 * a) * f x_1) * u x_1 ^ 2) + …
  have O (x) : orb z a R x*u x=Real.exp (-z*‖x-R‖)*(f x*u x) := by simp only [orb,e,mul_assoc]
  have E (x) : ga a ‖x-R‖*(gradSq u x/2+(cc z m a-2*a^2*‖x-R‖^2-z*(1/‖x-R‖))*u x^2) = (∑ k,(f x^2*pd (unit k) u x^2-f x*((4*a^2*(x k-R k)^2-2*a)*f x)*u x^2))/2+(z^2*(1/2-3/8*m))*(f x*u x)^2-z*(1/‖x-R‖*(f x*u x)^2) := by
    rw [show ga a ‖x-R‖=f x^2 by rw [e];/-> ⊢ ga a ‖x - R‖ = (fun x => Real.exp (-a * ‖x - R‖ ^ 2)) x ^ 2 -/ rfl]
    --> ⊢ f x ^ 2 * … = …
    simp only [EuclideanSpace.real_norm_sq_eq,gradSq,Fin.sum_univ_three,cc,PiLp.sub_apply]; ring
  simp only [E,O]
  --> ⊢ 0 ≤ (∫ (x : Space), (∑ x_1, (f x ^ 2 * pd (unit x_1) u x ^ 2 - f x * ((4 * a ^ 2 * (x.ofLp x_1 - R.ofLp x_1) ^ 2 - 2 * a) * f x) * u x ^ 2)) / 2 + z ^ 2 * (1 / 2 - 3 / 8 * m) * (f x * u x) ^ 2 - z * (1 / ‖x - R‖ * (f x * u x) ^ 2)) + m * (3 * z ^ 5 / (8 * Real.pi)) * (∫ (x : Space), Real.exp (-z * ‖x - R‖) * (f x * u x)) ^ 2
  simp (disch:=fun_prop) only [integral_sub,integral_add,integral_div,integral_finsetSum,integral_const_mul]
  --> ⊢ 0 ≤ (((∑ x, ((∫ (a : Space), f a ^ 2 * pd (unit x) u a ^ 2) - ∫ (a_1 : Space), f a_1 * ((4 * a ^ 2 * (a_1.ofLp x - R.ofLp x) ^ 2 - 2 * a) * f a_1) * u a_1 ^ 2)) / 2 + z ^ 2 * (1 / 2 - 3 / 8 * m) * ∫ (a : Space), (f a * u a) ^ 2) - z * ∫ (a : Space), 1 / ‖a - R‖ * (f a * u a) ^ 2) + …
  rw [←sum_div] at A
  --> A : … ≤ (∑ i, ((∫ (x : Space), f x ^ 2 * pd (unit i) u x ^ 2) - ∫ (x : Space), f x * ((4 * a ^ 2 * (x.ofLp i - R.ofLp i) ^ 2 - 2 * a) * f x) * u x ^ 2)) / 2 + …
  linarith [mul_le_mul_of_nonneg_left A m0,mul_le_mul_of_nonneg_left B (sub_nonneg.2 m1)]
noncomputable def res (s a:ℕ) (r:ℝ) := par s 1 a*(ga (par s 0 a) r*ct s a-ga (par s 0 a) r*(2*par s 0 a^2*r^2))+ZZ a*((1-ga (par s 0 a) r)/r)-gl s 1*(par s 3 a*softCoulomb (mu s a) r)
def Good (s:ℕ) (x:Space) := ∑ a∈range 7,res s a ‖x-RR a‖≤gl s 2 ∧ ∑ a∈range 7,par s 1 a*ga (par s 0 a) ‖x-RR a‖≤1
lemma ga0 (a r) : 0≤ga a r := sq_nonneg _
lemma gam {a l r:ℝ} (h:0<a) (b:0≤l) (c:l≤r) : ga a r≤ga a l := by
  simp only [ga,neg_mul]; /-> ⊢ Real.exp (-(a * r ^ 2)) ^ 2 ≤ Real.exp (-(a * l ^ 2)) ^ 2 -/ gcongr
lemma dse (a x y z) : ds a x y z=‖!₂[x,y,z]-RR a‖ := by
  simp [ds,EuclideanSpace.norm_eq,Fin.sum_univ_three,RR]
lemma halve {p x h:ℝ} (a:|p-x|≤h) : ∃i:ℕ,i<2 ∧ |p-(x+(i-1/2)*h)|≤h/2 := by
  simp only [abs_le] at *
  --> a : -h ≤ p - x ∧ p - x ≤ h
  --> ⊢ ∃ i < 2, -(h / 2) ≤ p - (x + (↑i - 1 / 2) * h) ∧ p - (x + (↑i - 1 / 2) * h) ≤ h / 2
  rcases le_total p x with b|b
  --> b : p ≤ x
  · refine ⟨0,by omega,?_,?_⟩ <;> push_cast <;> linarith
  --> b : x ≤ p
  · refine ⟨1,by omega,?_,?_⟩ <;> push_cast <;> linarith
noncomputable def scr (s:ℕ) (x:Space) := ∑ a∈range 7,par s 3 a*softCoulomb (mu s a) ‖x-RR a‖
noncomputable def vv (s:ℕ) (x:Space) := gl s 1*scr s x-∑ a∈range 7,ZZ a*(1/‖x-RR a‖)
lemma vvW (s) : Weight (vv s) := by unfold vv scr; /-> ⊢ Weight fun x => gl s 1 * ∑ a ∈ range 7, par s 3 a * softCoulomb (mu s a) ‖x - RR a‖ - ∑ a ∈ range 7, ZZ a * (1 / ‖x - RR a‖) -/ fun_prop
variable (F:W.Facts) (s:ℕ) (S:s<2)
include F S
lemma ubb {a} (A:a<7) {l r h:ℝ} (l0:0≤l) (lr:l≤r) (rh:r≤h) (h0:0<h) : res s a r≤ub s a l h := by
  obtain ⟨a0,p,_,_,q,_,z,_,c,g,_⟩ := F.1 s S a A
  --> a0 : 0 < par s 0 a;  p : 0 < par s 1 a;  left✝³ : 0 ≤ par s 2 a;  left✝² : par s 2 a ≤ 1
  --> q : 0 ≤ par s 3 a;  left✝¹ : 0 < par s 4 a;  z : 0 < ZZ a;  left✝ : 0 < zz s a;  c : 0 ≤ ct s a
  --> g : 0 ≤ gl s 1;  right✝ : 0 < gl s 0 ∧ ds a 0 0 0 ≤ 10
  have r0 := l0.trans lr
  --> r0 : 0 ≤ r
  have g1 := gam a0 l0 lr
  --> g1 : ga (par s 0 a) r ≤ ga (par s 0 a) l
  have g2 := gam a0 r0 rh
  --> g2 : ga (par s 0 a) h ≤ ga (par s 0 a) r
  have g3 := ga0 (par s 0 a) r
  --> g3 : 0 ≤ ga (par s 0 a) r
  unfold res ub
  --> ⊢ par s 1 a * (ga (par s 0 a) r * ct s a - ga (par s 0 a) r * (2 * par s 0 a ^ 2 * r ^ 2)) + ZZ a * ((1 - ga (par s 0 a) r) / r) - gl s 1 * (par s 3 a * softCoulomb (mu s a) r) ≤ have g := ga (par s 0 a) h; (par s 1 a * (ga (par s 0 a) l * ct s a - g * (2 * par s 0 a ^ 2 * l ^ 2)) + ZZ a * if l < 0.1 then 2 * par s 0 a * h else (1 - g) / l) - if gl s 1 = 0 then 0 else gl s 1 * (par s 3 a * (erf (mu s a * h) / h))
  refine sub_le_sub (add_le_add (by gcongr) (mul_le_mul_of_nonneg_left ?_ z.le)) ?_
  --> ⊢ (1 - ga (par s 0 a) r) / r ≤ if l < 0.1 then 2 * par s 0 a * h else (1 - ga (par s 0 a) h) / l
  · split_ifs with k
    --> k : l < 0.1  ⊢ (1 - ga (par s 0 a) r) / r ≤ 2 * par s 0 a * h
    · apply div_le_of_le_mul₀ r0 (by positivity)
      --> ⊢ 1 - ga (par s 0 a) r ≤ 2 * par s 0 a * h * r
      rw [ga,sq,←Real.exp_add]
      --> ⊢ 1 - Real.exp (-par s 0 a * r ^ 2 + -par s 0 a * r ^ 2) ≤ 2 * par s 0 a * h * r
      nlinarith [Real.add_one_le_exp (-par s 0 a*r^2+ -par s 0 a*r^2),mul_le_mul_of_nonneg_left rh (mul_nonneg a0.le r0)]
    --> k : ¬l < 0.1  ⊢ (1 - ga (par s 0 a) r) / r ≤ (1 - ga (par s 0 a) h) / l
    · have : ga (par s 0 a) h≤1 := (gam a0 le_rfl h0.le).trans (by simp [ga])
      apply div_le_div₀ <;> linarith
  --> ⊢ (if gl s 1 = 0 then 0 else …) ≤ gl s 1 * (par s 3 a * softCoulomb (mu s a) r)
  · split_ifs with k
    --> k : gl s 1 = 0  ⊢ 0 ≤ gl s 1 * (par s 3 a * softCoulomb (mu s a) r)
    · simp [k]
    --> k : ¬gl s 1 = 0
    --> ⊢ gl s 1 * (par s 3 a * (erf (mu s a * h) / h)) ≤ gl s 1 * (par s 3 a * softCoulomb (mu s a) r)
    rw [←softCoulomb_eq_erf _ h0.ne']
    --> ⊢ gl s 1 * (par s 3 a * softCoulomb (mu s a) h) ≤ gl s 1 * (par s 3 a * softCoulomb (mu s a) r)
    unfold softCoulomb
    --> ⊢ gl s 1 * (par s 3 a * (2 / √Real.pi * ∫ (t : ℝ) in 0..mu s a, Real.exp (-t ^ 2 * h ^ 2))) ≤ gl s 1 * (par s 3 a * (2 / √Real.pi * ∫ (t : ℝ) in 0..mu s a, Real.exp (-t ^ 2 * r ^ 2)))
    gcongr _*(_*(_*?_))
    --> ⊢ ∫ (t : ℝ) in 0..mu s a, Real.exp (-t ^ 2 * h ^ 2) ≤ ∫ (t : ℝ) in 0..mu s a, Real.exp (-t ^ 2 * r ^ 2)
    refine intervalIntegral.integral_mono (by unfold mu; positivity) (Continuous.intervalIntegrable (by fun_prop) _ _) (Continuous.intervalIntegrable (by fun_prop) _ _) fun t=>?_
    --> t : ℝ  ⊢ Real.exp (-t ^ 2 * h ^ 2) ≤ Real.exp (-t ^ 2 * r ^ 2)
    simp only [neg_mul]; /-> ⊢ Real.exp (-(t ^ 2 * h ^ 2)) ≤ Real.exp (-(t ^ 2 * r ^ 2)) -/ gcongr
lemma leafG (p:Space) {x y z h:ℝ} (H:0<h) (A:|p 0-x|≤h) (B:|p 1-y|≤h) (C:|p 2-z|≤h) (e:leaf s x y z h=0) : Good s p := by
  have d : ‖p-!₂[x,y,z]‖≤1.733*h := by
    apply le_of_sq_le_sq _ (by positivity)
    --> ⊢ ‖p - !₂[x, y, z]‖ ^ 2 ≤ (1.733 * h) ^ 2
    simp only [EuclideanSpace.real_norm_sq_eq,Fin.sum_univ_three,PiLp.sub_apply,Matrix.cons_val]
    --> ⊢ (p.ofLp 0 - x) ^ 2 + (p.ofLp 1 - y) ^ 2 + (p.ofLp 2 - z) ^ 2 ≤ (1.733 * h) ^ 2
    have k {t:ℝ} (a:|t|≤h) := sq_le_sq' (abs_le.1 a).1 (abs_le.1 a).2
    --> k : ∀ {t : ℝ}, |t| ≤ h → t ^ 2 ≤ h ^ 2
    nlinarith [k A,k B,k C,sq_nonneg h]
  have k (a) : |‖p-RR a‖-ds a x y z|≤1.733*h := by
    rw [dse]; /-> ⊢ |‖p - RR a‖ - ‖!₂[x, y, z] - RR a‖| ≤ 1.733 * h -/ exact (abs_norm_sub_norm_le _ _).trans (by rwa [sub_sub_sub_cancel_right])
  have l (a) : max (ds a x y z-1.733*h) 0≤‖p-RR a‖ := max_le (by linarith [abs_le.1 (k a)]) (norm_nonneg _)
  simp only [leaf] at e
  --> e : (if ∑ x_1 ∈ range 7, ub s x_1 (max (ds x_1 x y z - 1.733 * h) 0) (ds x_1 x y z + 1.733 * h) ≤ gl s 2 ∧ ∑ x_1 ∈ range 7, par s 1 x_1 * ga (par s 0 x_1) (max (ds x_1 x y z - 1.733 * h) 0) ≤ 1 then 0 else 1) = 0
  split_ifs at e with c
  --> c : ∑ x_1 ∈ range 7, ub s x_1 (max (ds x_1 x y z - 1.733 * h) 0) (ds x_1 x y z + 1.733 * h) ≤ gl s 2 ∧ ∑ x_1 ∈ range 7, par s 1 x_1 * ga (par s 0 x_1) (max (ds x_1 x y z - 1.733 * h) 0) ≤ 1
  --> e : 0 = 0
  refine ⟨le_trans (sum_le_sum fun a b=>?_) c.1,le_trans (sum_le_sum fun a b=>?_) c.2⟩
  --> a : ℕ;  b : a ∈ range 7
  --> ⊢ res s a ‖p - RR a‖ ≤ ub s a (max (ds a x y z - 1.733 * h) 0) (ds a x y z + 1.733 * h)
  · exact ubb F s S (mem_range.1 b) (le_max_right _ _) (l a) (by linarith [abs_le.1 (k a)]) (by rw [dse];/-> ⊢ 0 < ‖!₂[x, y, z] - RR a‖ + 1.733 * h -/ positivity)
  --> a : ℕ;  b : a ∈ range 7
  --> ⊢ par s 1 a * ga (par s 0 a) ‖p - RR a‖ ≤ par s 1 a * ga (par s 0 a) (max (ds a x y z - 1.733 * h) 0)
  · have f := F.1 s S a (mem_range.1 b)
    --> f : 0 < par s 0 a ∧ 0 < par s 1 a ∧ 0 ≤ par s 2 a ∧ par s 2 a ≤ 1 ∧ 0 ≤ par s 3 a ∧ 0 < par s 4 a ∧ 0 < ZZ a ∧ 0 < zz s a ∧ 0 ≤ ct s a ∧ 0 ≤ gl s 1 ∧ 0 < gl s 0 ∧ ds a 0 0 0 ≤ 10
    exact mul_le_mul_of_nonneg_left (gam f.1 (le_max_right _ _) (l a)) f.2.1.le
lemma treeG (p:Space) (n:ℕ) : ∀ x y z h:ℝ,0<h → |p 0-x|≤h → |p 1-y|≤h → |p 2-z|≤h → tree s n x y z h=0 → Good s p := by
  induction n with
  --> ⊢ ∀ (x y z h : ℝ), 0 < h → |p.ofLp 0 - x| ≤ h → |p.ofLp 1 - y| ≤ h → |p.ofLp 2 - z| ≤ h → tree s 0 x y z h = 0 → Good s p
  | zero => intro x y z h _ _ _ _ e; rw [tree] at e; /-> x y z h : ℝ;  a✝³ : 0 < h;  a✝² : |p.ofLp 0 - x| ≤ h;  a✝¹ : |p.ofLp 1 - y| ≤ h;  a✝ : |p.ofLp 2 - z| ≤ h;  e : (if 0 = 0 then 1 else if leaf s x y z h = 0 then 0 else ∑ i ∈ range 8, tree s (0 - 1) (x + (↑(i % 2) - 1 / 2) * h) (y + (↑(i / 2 % 2) - 1 / 2) * h) (z + (↑(i / 4) - 1 / 2) * h) (h / 2)) = 0 -/ simp at e
  | succ n ih =>
    --> ih : ∀ (x y z h : ℝ), 0 < h → |p.ofLp 0 - x| ≤ h → |p.ofLp 1 - y| ≤ h → |p.ofLp 2 - z| ≤ h → tree s n x y z h = 0 → Good s p
    --> ⊢ ∀ (x y z h : ℝ), 0 < h → |p.ofLp 0 - x| ≤ h → |p.ofLp 1 - y| ≤ h → |p.ofLp 2 - z| ≤ h → tree s (n + 1) x y z h = 0 → Good s p
    intro x y z h H A B C e
    --> x y z h : ℝ;  H : 0 < h;  A : |p.ofLp 0 - x| ≤ h;  B : |p.ofLp 1 - y| ≤ h;  C : |p.ofLp 2 - z| ≤ h
    --> e : tree s (n + 1) x y z h = 0
    by_cases c:leaf s x y z h=0
    --> c : leaf s x y z h = 0
    · exact leafG F s S p H A B C c
    --> c : ¬leaf s x y z h = 0
    rw [tree] at e
    --> e : (if n + 1 = 0 then 1 else if leaf s x y z h = 0 then 0 else ∑ i ∈ range 8, tree s (n + 1 - 1) (x + (↑(i % 2) - 1 / 2) * h) (y + (↑(i / 2 % 2) - 1 / 2) * h) (z + (↑(i / 4) - 1 / 2) * h) (h / 2)) = 0
    simp only [c,Nat.add_one_ne_zero,if_false,dite_false,Nat.add_sub_cancel] at e
    --> e : ∑ x_1 ∈ range 8, tree s n (x + (↑(x_1 % 2) - 1 / 2) * h) (y + (↑(x_1 / 2 % 2) - 1 / 2) * h) (z + (↑(x_1 / 4) - 1 / 2) * h) (h / 2) = 0
    obtain ⟨i,_,A⟩ := halve A
    --> i : ℕ;  left✝ : i < 2;  A : |p.ofLp 0 - (x + (↑i - 1 / 2) * h)| ≤ h / 2
    obtain ⟨j,_,B⟩ := halve B
    --> j : ℕ;  left✝ : j < 2;  B : |p.ofLp 1 - (y + (↑j - 1 / 2) * h)| ≤ h / 2
    obtain ⟨k,_,C⟩ := halve C
    --> k : ℕ;  left✝ : k < 2;  C : |p.ofLp 2 - (z + (↑k - 1 / 2) * h)| ≤ h / 2
    obtain ⟨t,T,rfl,rfl,rfl⟩ : ∃t,t<8 ∧ t%2=i ∧ t/2%2=j ∧ t/4=k := ⟨i+2*j+4*k,by omega⟩
    exact ih _ _ _ _ (half_pos H) A B C (sum_eq_zero_iff.1 e t (mem_range.2 T))
lemma good (p:Space) : Good s p := by
  obtain ⟨t,A,B⟩ := F.2.1 s S
  --> t : tree s 30 0 0 0 1024 = 0
  --> A : ∑ a ∈ range 7, (par s 1 a * (ga (par s 0 a) 1000 * ct s a - 0) + ZZ a * ((1 - 0) / 1000) - 0) ≤ gl s 2
  --> B : ∑ a ∈ range 7, par s 1 a * ga (par s 0 a) 1000 ≤ 1
  rcases le_total ‖p‖ 1024 with h|h
  --> h : ‖p‖ ≤ 1024
  · have k (i) : |p i-0|≤1024 := by simpa using (PiLp.norm_apply_le p i).trans h
    exact treeG F s S p 30 _ _ _ _ (by norm_num) (k 0) (k 1) (k 2) t
  --> h : 1024 ≤ ‖p‖
  refine ⟨le_trans (sum_le_sum fun a b=>?_) A,le_trans (sum_le_sum fun a b=>?_) B⟩
  --> a : ℕ;  b : a ∈ range 7
  --> ⊢ res s a ‖p - RR a‖ ≤ par s 1 a * (ga (par s 0 a) 1000 * ct s a - 0) + ZZ a * ((1 - 0) / 1000) - 0
  all_goals
    obtain ⟨a0,p0,_,_,q,_,z,_,c,g,_,d⟩ := F.1 s S a (mem_range.1 b)
    rw [dse,show (!₂[0,0,0]:Space)=0 by ext i; fin_cases i <;> rfl,zero_sub,norm_neg] at d
    have r : 1000≤‖p-RR a‖ := by linarith [norm_sub_norm_le p (RR a)]
    have g1 := gam a0 (by norm_num) r
    have g2 := ga0 (par s 0 a) ‖p-RR a‖
    have g3 := softCoulomb_nonneg (μ:=mu s a) (by unfold mu;positivity) ‖p-RR a‖
    try unfold res
    gcongr <;> positivity
lemma oneB (u) (hu:Test u) : -gl s 2*∫ x,u x^2 ≤ form₁ (vv s) u u+∑ a∈range 7,wt s a*(∫ x,orb (zz s a) (par s 0 a) (RR a) x*u x)^2 := by
  let J (a x) := par s 1 a*(ga (par s 0 a) ‖x-RR a‖*(gradSq u x/2+(ct s a-2*par s 0 a^2*‖x-RR a‖^2-zz s a*(1/‖x-RR a‖))*u x^2))
  have I : ∀a∈range 7,Integrable (J a) := fun a b=>by
    --> a : ℕ;  b : a ∈ range 7  ⊢ Integrable (J a) volume
    have := (F.1 s S a (mem_range.1 b)).1
    --> this : 0 < par s 0 a
    simp only [J,ga,gradSq]; /-> ⊢ Integrable (fun x => par s 1 a * (Real.exp (-par s 0 a * ‖x - RR a‖ ^ 2) ^ 2 * ((∑ k, pd (unit k) u x ^ 2) / 2 + (ct s a - 2 * par s 0 a ^ 2 * ‖x - RR a‖ ^ 2 - zz s a * (1 / ‖x - RR a‖)) * u x ^ 2))) volume -/ fun_prop (disch:=positivity)
  have A : 0≤∑ a∈range 7,((∫ x,J a x)+wt s a*(∫ x,orb (zz s a) (par s 0 a) (RR a) x*u x)^2) := sum_nonneg fun a b=>by
    --> a : ℕ;  b : a ∈ range 7
    --> ⊢ 0 ≤ (∫ (x : Space), J a x) + wt s a * (∫ (x : Space), orb (zz s a) (par s 0 a) (RR a) x * u x) ^ 2
    obtain ⟨a0,p,m,n,_,_,_,z,_⟩ := F.1 s S a (mem_range.1 b)
    --> a0 : 0 < par s 0 a;  p : 0 < par s 1 a;  m : 0 ≤ par s 2 a;  n : par s 2 a ≤ 1
    --> left✝² : 0 ≤ par s 3 a;  left✝¹ : 0 < par s 4 a;  left✝ : 0 < ZZ a;  z : 0 < zz s a
    --> right✝ : 0 ≤ ct s a ∧ 0 ≤ gl s 1 ∧ 0 < gl s 0 ∧ ds a 0 0 0 ≤ 10
    simp only [J,integral_const_mul,wt,ct]
    --> ⊢ 0 ≤ (par s 1 a * ∫ (a_1 : Space), ga (par s 0 a) ‖a_1 - RR a‖ * (gradSq u a_1 / 2 + (cc (zz s a) (par s 2 a) (par s 0 a) - 2 * par s 0 a ^ 2 * ‖a_1 - RR a‖ ^ 2 - zz s a * (1 / ‖a_1 - RR a‖)) * u a_1 ^ 2)) + par s 1 a * par s 2 a * (3 * zz s a ^ 5 / (8 * Real.pi)) * …
    linarith [mul_nonneg p.le (loc (RR a) z a0 m n hu)]
  rw [sum_add_distrib,←integral_finsetSum _ I] at A
  --> A : 0 ≤ ∫ (a : Space), ∑ i ∈ range 7, J i a ∂volume + ∑ x ∈ range 7, wt s x * (∫ (x_1 : Space), orb (zz s x) (par s 0 x) (RR x) x_1 * u x_1) ^ 2
  have w := vvW s
  --> w : Weight (vv s)
  have B : (∫ x,∑ a∈range 7,J a x)≤form₁ (vv s) u u+gl s 2*∫ x,u x^2 := by
    rw [form₁,←integral_const_mul,←integral_add (by fun_prop) (by fun_prop)]
    --> ⊢ ∫ (x : Space), ∑ a ∈ range 7, J a x ≤ ∫ (a : Space), ∑ k, pd (unit k) u a * pd (unit k) u a / 2 + vv s a * (u a * u a) + gl s 2 * u a ^ 2
    refine integral_mono (integrable_finsetSum _ I) (by fun_prop) fun x=>?_
    --> x : Space
    --> ⊢ ∑ a ∈ range 7, J a x ≤ ∑ k, pd (unit k) u x * pd (unit k) u x / 2 + vv s x * (u x * u x) + gl s 2 * u x ^ 2
    have e : ∑ a∈range 7,J a x=(∑ a∈range 7,par s 1 a*ga (par s 0 a) ‖x-RR a‖)*(gradSq u x/2)+(∑ a∈range 7,res s a ‖x-RR a‖+vv s x)*u x^2 := by
      simp only [vv,scr,mul_sum,←sum_sub_distrib,←sum_add_distrib,sum_mul]
      --> ⊢ ∑ a ∈ range 7, J a x = ∑ x_1 ∈ range 7, (par s 1 x_1 * ga (par s 0 x_1) ‖x - RR x_1‖ * (gradSq u x / 2) + (res s x_1 ‖x - RR x_1‖ + (gl s 1 * (par s 3 x_1 * softCoulomb (mu s x_1) ‖x - RR x_1‖) - ZZ x_1 * (1 / ‖x - RR x_1‖))) * u x ^ 2)
      refine sum_congr rfl fun a b=>?_
      --> a : ℕ;  b : a ∈ range 7
      --> ⊢ J a x = par s 1 a * ga (par s 0 a) ‖x - RR a‖ * (gradSq u x / 2) + (res s a ‖x - RR a‖ + (gl s 1 * (par s 3 a * softCoulomb (mu s a) ‖x - RR a‖) - ZZ a * (1 / ‖x - RR a‖))) * u x ^ 2
      have e : ZZ a=zz s a*par s 1 a := (div_mul_cancel₀ _ (F.1 s S a (mem_range.1 b)).2.1.ne').symm
      simp only [J,res,e]; ring
    obtain ⟨a,b⟩ := good F s S x
    --> a : ∑ a ∈ range 7, res s a ‖x - RR a‖ ≤ gl s 2
    --> b : ∑ a ∈ range 7, par s 1 a * ga (par s 0 a) ‖x - RR a‖ ≤ 1
    have a := mul_le_mul_of_nonneg_right a (sq_nonneg (u x))
    --> a : (∑ a ∈ range 7, res s a ‖x - RR a‖) * u x ^ 2 ≤ gl s 2 * u x ^ 2
    have b := mul_le_mul_of_nonneg_right b (show 0≤gradSq u x by unfold gradSq;/-> ⊢ 0 ≤ ∑ k, pd (unit k) u x ^ 2 -/ positivity)
    --> b : (∑ a ∈ range 7, par s 1 a * ga (par s 0 a) ‖x - RR a‖) * gradSq u x ≤ 1 * gradSq u x
    simp only [e,gradSq,Fin.sum_univ_three] at b ⊢
    --> b : … * (pd (unit 0) u x ^ 2 + pd (unit 1) u x ^ 2 + pd (unit 2) u x ^ 2) ≤ 1 * (pd (unit 0) u x ^ 2 + pd (unit 1) u x ^ 2 + pd (unit 2) u x ^ 2)
    --> ⊢ (∑ a ∈ range 7, par s 1 a * ga (par s 0 a) ‖x - RR a‖) * ((pd (unit 0) u x ^ 2 + pd (unit 1) u x ^ 2 + pd (unit 2) u x ^ 2) / 2) + (∑ a ∈ range 7, res s a ‖x - RR a‖ + vv s x) * u x ^ 2 ≤ pd (unit 0) u x * pd (unit 0) u x / 2 + pd (unit 1) u x * pd (unit 1) u x / 2 + pd (unit 2) u x * pd (unit 2) u x / 2 + vv s x * (u x * u x) + gl s 2 * u x ^ 2
    linarith
  linarith
lemma onsB (x:Config 19) (d:∀i j,i≠j→x i≠x j) : ∑ i,scr s (x i)-ons s≤pairSum (fun r=>1/r) x := by
  obtain ⟨_,_,_,_,_,_,_,_,_,_,w,_⟩ := F.1 s S 0 (by omega)
  --> left✝⁹ : 0 < par s 0 0;  left✝⁸ : 0 < par s 1 0;  left✝⁷ : 0 ≤ par s 2 0;  left✝⁶ : par s 2 0 ≤ 1
  --> left✝⁵ : 0 ≤ par s 3 0;  left✝⁴ : 0 < par s 4 0;  left✝³ : 0 < ZZ 0;  left✝² : 0 < zz s 0
  --> left✝¹ : 0 ≤ ct s 0;  left✝ : 0 ≤ gl s 1;  w : 0 < gl s 0;  right✝ : ds 0 0 0 0 ≤ 10
  have o := onsager_clouds x (fun _=>w) (range 7) (par s 3) RR (v:=par s 4) fun a b=>(F.1 s S a (mem_range.1 b)).2.2.2.2.2.1
  --> o : ∑ i, (∑ a ∈ range 7, par s 3 a * softCoulomb (1 / √(gl s 0 + par s 4 a)) ‖x i - RR a‖ - 1 / √(2 * Real.pi * gl s 0)) - (∑ a ∈ range 7, ∑ b ∈ range 7, par s 3 a * softCoulomb (1 / √(par s 4 a + par s 4 b)) ‖RR a - RR b‖ * par s 3 b) / 2 ≤ ∑ i, ∑ j < i, softCoulomb (1 / √(gl s 0 + gl s 0)) ‖x i - x j‖
  refine le_trans (le_of_eq ?_) (o.trans (sum_le_sum fun i _=>sum_le_sum fun j h=>softCoulomb_le _ (norm_sub_pos_iff.2 (d i j (mem_Iio.1 h).ne'))))
  --> ⊢ ∑ i, scr s (x i) - ons s = ∑ i, (∑ a ∈ range 7, par s 3 a * softCoulomb (1 / √(gl s 0 + par s 4 a)) ‖x i - RR a‖ - 1 / √(2 * Real.pi * gl s 0)) - (∑ a ∈ range 7, ∑ b ∈ range 7, par s 3 a * softCoulomb (1 / √(par s 4 a + par s 4 b)) ‖RR a - RR b‖ * par s 3 b) / 2
  have e (m a b) : softCoulomb m ‖RR a-RR b‖=sb m (∑ k∈range 3,(XX a k-XX b k)^2) := by
    rw [softCoulomb_eq_boys,EuclideanSpace.real_norm_sq_eq,sum_range,Fin.sum_univ_three,Fin.sum_univ_three];/-> ⊢ 2 * m / √Real.pi * boys 0 (m ^ 2 * ((RR a - RR b).ofLp 0 ^ 2 + (RR a - RR b).ofLp 1 ^ 2 + (RR a - RR b).ofLp 2 ^ 2)) = sb m ((XX a ↑0 - XX b ↑0) ^ 2 + (XX a ↑1 - XX b ↑1) ^ 2 + (XX a ↑2 - XX b ↑2) ^ 2) -/ rfl
  simp only [e,ons,scr,mu,sum_sub_distrib,sum_const,card_univ,Fintype.card_fin,nsmul_eq_mul,Nat.cast_ofNat,sub_sub]
lemma many {u} (h:(molecule 19 10 nuclei).IsState u) : nuclearRepulsion nuclei+low s≤(molecule 19 10 nuclei).energy u+(gl s 1-1)*mean (pairSum fun r=>1/r) u := by
  have t : Test u := ⟨h.1,h.2.1⟩
  have w := vvW s
  --> w : Weight (vv s)
  have f (a) (b:a∈range 7) := F.1 s S a (mem_range.1 b)
  --> f : ∀ a ∈ range 7, 0 < par s 0 a ∧ 0 < par s 1 a ∧ 0 ≤ par s 2 a ∧ par s 2 a ≤ 1 ∧ 0 ≤ par s 3 a ∧ 0 < par s 4 a ∧ 0 < ZZ a ∧ 0 < zz s a ∧ 0 ≤ ct s a ∧ 0 ≤ gl s 1 ∧ 0 < gl s 0 ∧ ds a 0 0 0 ≤ 10
  have z (a b) := (f a b).2.2.2.2.2.2.2.1
  --> z : ∀ a ∈ range 7, 0 < zz s a
  have W : ∀a∈range 7,0≤wt s a := fun a b=>by
    --> a : ℕ;  b : a ∈ range 7  ⊢ 0 ≤ wt s a
    obtain ⟨_,_,_,_,_,_,_,_,_⟩ := f a b
    --> left✝⁷ : 0 < par s 0 a;  left✝⁶ : 0 < par s 1 a;  left✝⁵ : 0 ≤ par s 2 a;  left✝⁴ : par s 2 a ≤ 1
    --> left✝³ : 0 ≤ par s 3 a;  left✝² : 0 < par s 4 a;  left✝¹ : 0 < ZZ a;  left✝ : 0 < zz s a
    --> right✝ : 0 ≤ ct s a ∧ 0 ≤ gl s 1 ∧ 0 < gl s 0 ∧ ds a 0 0 0 ≤ 10
    unfold wt;/-> ⊢ 0 ≤ par s 1 a * par s 2 a * (3 * zz s a ^ 5 / (8 * Real.pi)) -/ positivity
  have k (i) := filling_squares (up:=10) i (by omega) h.2.2.1 t w (fun a b=>orbR (RR a) (z a b) (f a b).1) W (oneB F s S)
  --> k : ∀ (i : ℕ), (↑(spinCount 19 10 i) * -gl s 2 - ∑ a ∈ range 7, wt s a * ∫ (y : Space), orb (zz s a) (par s 0 a) (RR a) y ^ 2) * ∫ (x : Config 19), u x ^ 2 ≤ ∑ i with spin 10 i = i, ((∫ (x : Config 19), gradSqOf i u x) / 2 + ∫ (x : Config 19), vv s (x i) * u x ^ 2)
  have A := add_spins (k 0) (k 1)
  --> A : ((↑(spinCount 19 10 0) * -gl s 2 - ∑ a ∈ range 7, wt s a * ∫ (y : Space), orb (zz s a) (par s 0 a) (RR a) y ^ 2) * ∫ (x : Config 19), u x ^ 2) + (↑(spinCount 19 10 1) * -gl s 2 - ∑ a ∈ range 7, wt s a * ∫ (y : Space), orb (zz s a) (par s 0 a) (RR a) y ^ 2) * ∫ (x : Config 19), u x ^ 2 ≤ ∑ i, ((∫ (x : Config 19), gradSqOf i u x) / 2 + ∫ (x : Config 19), vv s (x i) * u x ^ 2)
  have B := sum_le_sum fun a b=>mul_le_mul_of_nonneg_left (orbN (t:=1.4/zz s a) (RR a) (z a b) (f a b).1 (div_pos (by norm_num) (z a b))) (W a b)
  --> B : ∑ i ∈ range 7, wt s i * ∫ (x : Space), orb (zz s i) (par s 0 i) (RR i) x ^ 2 ≤ ∑ i ∈ range 7, wt s i * nb (zz s i) (par s 0 i) (1.4 / zz s i)
  have V := (regular_molecule 19 10 nuclei).weight
  --> V : Weight (molecule 19 10 nuclei).potential
  have P : Weight (pairSum (N:=19) fun r=>1/r) := by unfold pairSum;/-> ⊢ Weight fun x => ∑ i, ∑ j < i, (fun r => 1 / r) ‖x i - x j‖ -/ fun_prop
  have Q (i:Fin 19) : Integrable fun x:Config 19=>vv s (x i)*u x^2 := by fun_prop
  have C : (∫ x,(∑ i,vv s (x i)*u x^2+(nuclearRepulsion nuclei-gl s 1*ons s)*u x^2))≤∫ x,((molecule 19 10 nuclei).potential x*u x^2+(gl s 1-1)*(pairSum (fun r=>1/r) x*u x^2)) := by
    refine integral_mono_ae (by fun_prop) (by fun_prop) ?_
    --> ⊢ (fun x => …) ≤ᵐ[volume] fun x => …
    filter_upwards [ae_distinct] with x d
    --> x : Fin 19 → Space;  d : ∀ (i j : Fin 19), i ≠ j → x i ≠ x j
    --> ⊢ ∑ i, vv s (x i) * u x ^ 2 + (nuclearRepulsion nuclei - gl s 1 * ons s) * u x ^ 2 ≤ (molecule 19 10 nuclei).potential x * u x ^ 2 + (gl s 1 - 1) * (pairSum (fun r => 1 / r) x * u x ^ 2)
    simp only [←sum_mul]
    --> ⊢ (∑ i, vv s (x i)) * u x ^ 2 + … ≤ …
    have := mul_le_mul_of_nonneg_left (onsB F s S x d) (mul_nonneg (f 0 (by simp)).2.2.2.2.2.2.2.2.2.1 (sq_nonneg (u x)))
    --> this : gl s 1 * u x ^ 2 * (∑ i, scr s (x i) - ons s) ≤ gl s 1 * u x ^ 2 * pairSum (fun r => 1 / r) x
    simp only [molecule,coulomb,nuc,vv,pairSum,sum_sub_distrib,←mul_sum] at this ⊢
    --> this : gl s 1 * u x ^ 2 * (∑ i, scr s (x i) - ons s) ≤ gl s 1 * u x ^ 2 * ∑ x_1, ∑ x_2 < x_1, 1 / ‖x x_1 - x x_2‖
    --> ⊢ (gl s 1 * ∑ i, scr s (x i) - ∑ x_1, ∑ a ∈ range 7, ZZ a * (1 / ‖x x_1 - RR a‖)) * u x ^ 2 + … ≤ (∑ x_1, ∑ j < x_1, 1 / ‖x x_1 - x j‖ - ∑ x_1, ∑ a ∈ range 7, ZZ a * (1 / ‖x x_1 - RR a‖) + nuclearRepulsion nuclei) * u x ^ 2 + (gl s 1 - 1) * ((∑ x_1, ∑ j < x_1, 1 / ‖x x_1 - x j‖) * u x ^ 2)
    linarith
  rw [integral_add (by fun_prop) (by fun_prop),integral_add (by fun_prop) (by fun_prop),integral_finsetSum _ fun i _=>Q i,integral_const_mul,integral_const_mul,h.2.2.2] at C
  --> C : (∑ i, ∫ (a : Config 19), vv s (a i) * u a ^ 2) + … * 1 ≤ (∫ (a : Fin 19 → Space), (molecule 19 10 nuclei).potential a * u a ^ 2) + (gl s 1 - 1) * ∫ (a : Fin 19 → Space), pairSum (fun r => 1 / r) a * u a ^ 2
  rw [h.2.2.2,sum_add_distrib,show spinCount 19 10 0=10 from rfl,show spinCount 19 10 1=9 from rfl] at A
  --> A : (↑10 * -gl s 2 - …) * 1 + (↑9 * -gl s 2 - …) * 1 ≤ ∑ x, (∫ (x_1 : Config 19), gradSqOf x u x_1) / 2 + ∑ x, ∫ (x_1 : Config 19), vv s (x_1 x) * u x_1 ^ 2
  rw [QM.energy_eq V t.trial]
  --> ⊢ nuclearRepulsion nuclei + low s ≤ (∑ i, (∫ (x : Config 19), gradSqOf i u x) / (2 * (molecule 19 10 nuclei).mass i) + ∫ (x : Fin 19 → Space), (molecule 19 10 nuclei).potential x * u x ^ 2) + …
  simp only [low,mean,show ∀i,(molecule 19 10 nuclei).mass i=1 from fun _=>rfl,mul_one]
  --> ⊢ nuclearRepulsion nuclei + (-19 * gl s 2 - 2 * ∑ a ∈ range 7, wt s a * nb (zz s a) (par s 0 a) (1.4 / zz s a) - gl s 1 * ons s) ≤ (∑ x, (∫ (x_1 : Config 19), gradSqOf x u x_1) / 2 + …) + (gl s 1 - 1) * ∫ (x : Fin 19 → Space), pairSum (fun r => 1 / r) x * u x ^ 2
  push_cast at A
  --> A : (10 * -gl s 2 - …) * 1 + (9 * -gl s 2 - …) * 1 ≤ …
  linarith
end
end

-- Module Main
def Main.Facts : Prop :=
  ((Numerics.«ehf» < (-(83.42560 : ℝ))) ∧ (((1 : ℝ) < (Numerics.«gl» (0 : ℕ) (1 : ℕ))) ∧ (((Numerics.«gl» (1 : ℕ) (1 : ℕ)) < (1 : ℝ)) ∧ ((((-(83.42560 : ℝ)) + (((Numerics.«gl» (0 : ℕ) (1 : ℕ)) - (1 : ℝ)) * (4.667 : ℝ))) ≤ (Numerics.«low» (0 : ℕ))) ∧ (((-(83.42560 : ℝ)) - (((1 : ℝ) - (Numerics.«gl» (1 : ℕ) (1 : ℕ))) * (78.354 : ℝ))) ≤ (Numerics.«low» (1 : ℕ))))))) ∧
  True
theorem Facts.T (h : _root_.Facts) : T.Facts :=
  ⟨h.1, trivial⟩
theorem Facts.W (h : _root_.Facts) : W.Facts :=
  ⟨h.2.1, h.2.2.1, trivial⟩
theorem Facts.Main (h : _root_.Facts) : Main.Facts :=
  ⟨h.2.2.2.1, trivial⟩
section
open QM Numerics in
theorem fin (a:T.Facts) (b:W.Facts) (c:Main.Facts) : quantity ∈ Set.Icc (4.667:ℝ) 78.354 := by
  obtain ⟨c,d,e,f,g⟩ := c.1
  --> c : ehf < -83.42560;  d : 1 < gl 0 1;  e : gl 1 1 < 1;  f : -83.42560 + (gl 0 1 - 1) * 4.667 ≤ low 0
  --> g : -83.42560 - (1 - gl 1 1) * 78.354 ≤ low 1
  refine (regular_molecule 19 10 nuclei).groundValue_mem_of_tilt (trialE a c) (sub_pos.2 d) (sub_pos.2 e) ?_ ?_
  --> ⊢ ∀ (ψ : (Fin 19 → Space) → ℝ), (molecule 19 10 nuclei).IsState ψ → nuclearRepulsion nuclei + -83.42560 + (gl 0 1 - 1) * 4.667 ≤ (molecule 19 10 nuclei).energy ψ + (gl 0 1 - 1) * mean (pairSum fun r => 1 / r) ψ
  · intro u h
    --> u : (Fin 19 → Space) → ℝ;  h : (molecule 19 10 nuclei).IsState u
    --> ⊢ … ≤ (molecule 19 10 nuclei).energy u + (gl 0 1 - 1) * mean (pairSum fun r => 1 / r) u
    have := many b 0 (by norm_num) h
    --> this : nuclearRepulsion nuclei + low 0 ≤ (molecule 19 10 nuclei).energy u + (gl 0 1 - 1) * mean (pairSum fun r => 1 / r) u
    push_cast at *
    linarith
  --> ⊢ ∀ (ψ : (Fin 19 → Space) → ℝ), (molecule 19 10 nuclei).IsState ψ → nuclearRepulsion nuclei + -83.42560 - (1 - gl 1 1) * 78.354 ≤ (molecule 19 10 nuclei).energy ψ - (1 - gl 1 1) * mean (pairSum fun r => 1 / r) ψ
  · intro u h
    --> u : (Fin 19 → Space) → ℝ;  h : (molecule 19 10 nuclei).IsState u
    --> ⊢ … ≤ (molecule 19 10 nuclei).energy u - (1 - gl 1 1) * mean (pairSum fun r => 1 / r) u
    have := many b 1 (by norm_num) h
    --> this : nuclearRepulsion nuclei + low 1 ≤ (molecule 19 10 nuclei).energy u + (gl 1 1 - 1) * mean (pairSum fun r => 1 / r) u
    push_cast at *
    linarith
theorem main : Facts → Claim (4.667) ∧ ¬Claim (78.354001) := fun h => by
  --> ⊢ Claim 4.667 ∧ ¬Claim 78.354001
  obtain ⟨a,b⟩ := fin h.T h.W h.Main
  --> a : 4.667 ≤ quantity;  b : quantity ≤ 78.354
  unfold Claim
  --> ⊢ 4.667 ≤ quantity ∧ ¬78.354001 ≤ quantity
  exact ⟨a, by linarith⟩
end
```
